# BSi¹⁶⁺: spin contact: bounds proved in Lean

## Problem

I want rigorous lower and upper bounds on the Fermi contact spin density in the lowest state of BSi¹⁶⁺ with its nuclei 0.9 bohr apart, among the states with 2 of the 3 spins up. That is the density of spin-up electrons less that of spin-down electrons at the boron nucleus at (0, 0, 0.663), in bohr⁻³. The Hamiltonian is the nonrelativistic Coulomb one, with fixed point nuclei, whose positions the Lean file below gives in bohr. If the lowest level is degenerate, I want the least value over its real wave functions.

## Result

The exact value is between -3811 and 5944.01.

## The claim in Lean 4

```lean
import Mathlib

open MeasureTheory

abbrev Space := EuclideanSpace ℝ (Fin 3)

/-- `N` quantum particles: their masses, their potential energy, and a condition on their wave function. -/
structure Particles (N : ℕ) where
  mass : Fin N → ℝ
  potential : (Fin N → Space) → ℝ
  Allowed : ((Fin N → Space) → ℝ) → Prop

def Particles.IsState {N : ℕ} (S : Particles N) (ψ : (Fin N → Space) → ℝ) : Prop :=
  ContDiff ℝ (⊤ : ℕ∞) ψ ∧ HasCompactSupport ψ ∧ S.Allowed ψ ∧ ∫ x, ψ x ^ 2 = 1

noncomputable def kinetic {N : ℕ} (mass : Fin N → ℝ) (ψ : (Fin N → Space) → ℝ)
    (x : Fin N → Space) : ℝ :=
  ∑ i, ∑ k, fderiv ℝ ψ x (Pi.single i (EuclideanSpace.single k 1)) ^ 2 / (2 * mass i)

noncomputable def Particles.energy {N : ℕ} (S : Particles N) (ψ : (Fin N → Space) → ℝ) : ℝ :=
  ∫ x, (kinetic S.mass ψ x + S.potential x * ψ x ^ 2)

noncomputable def Particles.groundEnergy {N : ℕ} (S : Particles N) : ℝ :=
  sInf (S.energy '' {ψ | S.IsState ψ})

/-- The Pauli principle for electrons, of which the first `up` have spin up and the rest spin down. -/
def Pauli {N : ℕ} (up : ℕ) (ψ : (Fin N → Space) → ℝ) : Prop :=
  ∀ i j : Fin N, i ≠ j → (i.val < up ↔ j.val < up) → ∀ x, ψ (x ∘ Equiv.swap i j) = -ψ x

/-- The Coulomb energy of electrons at `x`, among nuclei given as (charge, position). -/
noncomputable def coulomb {N : ℕ} (nuclei : List (ℝ × Space)) (x : Fin N → Space) : ℝ :=
  ∑ i, ((∑ j ∈ Finset.Iio i, 1 / ‖x i - x j‖) - (nuclei.map fun n => n.1 / ‖x i - n.2‖).sum)

/-- The Coulomb repulsion of the nuclei, with each pair counted once. -/
noncomputable def nuclearRepulsion : List (ℝ × Space) → ℝ
  | [] => 0
  | n :: rest => (rest.map fun m => n.1 * m.1 / ‖n.2 - m.2‖).sum + nuclearRepulsion rest

/-- `N` electrons, `up` of them with spin up, among fixed nuclei. -/
noncomputable def molecule (N up : ℕ) (nuclei : List (ℝ × Space)) : Particles N where
  mass _ := 1
  potential x := coulomb nuclei x + nuclearRepulsion nuclei
  Allowed := Pauli up

/-- The same particles, with a further condition on their wave function. -/
def Particles.restrict {N : ℕ} (S : Particles N) (P : ((Fin N → Space) → ℝ) → Prop) : Particles N :=
  { S with Allowed := fun ψ => S.Allowed ψ ∧ P ψ }

/-- The same particles, with `V` added to their potential energy. -/
def Particles.perturb {N : ℕ} (S : Particles N) (V : (Fin N → Space) → ℝ) : Particles N :=
  { S with potential := fun x => S.potential x + V x }

/-- The energy levels, by the min-max principle. They are counted from 0, with multiplicity. -/
noncomputable def Particles.level {N : ℕ} (S : Particles N) (k : ℕ) : ℝ :=
  sInf {E | ∃ ψ : Fin (k + 1) → (Fin N → Space) → ℝ, ∀ c : Fin (k + 1) → ℝ, ∑ a, c a ^ 2 = 1 →
    S.IsState (∑ a, c a • ψ a) ∧ S.energy (∑ a, c a • ψ a) ≤ E}

noncomputable def mean {N : ℕ} (f ψ : (Fin N → Space) → ℝ) : ℝ :=
  ∫ x, f x * ψ x ^ 2

/-- The value of `A` in the ground state, or its least value if there are several: the lower limit of
`A ψ` as the energy of `ψ` tends to the lowest. -/
noncomputable def Particles.groundValue {N : ℕ} (S : Particles N) (A : ((Fin N → Space) → ℝ) → ℝ) : ℝ :=
  sSup {a | ∃ ε > 0, ∀ ψ, S.IsState ψ → S.energy ψ ≤ S.groundEnergy + ε → a ≤ A ψ}

/-- The ground state's mean of a singular function, given as the limit of `f a` as `a` falls to 0. -/
noncomputable def Particles.singularMean {N : ℕ} (S : Particles N)
    (f : ℝ → (Fin N → Space) → ℝ) : ℝ :=
  Filter.liminf (fun a => S.groundValue (mean (f a))) (nhdsWithin 0 (Set.Ioi 0))

/-- As `a` falls to 0, `spike a ‖y‖` tends to Dirac's delta function in three dimensions. -/
noncomputable def spike (a r : ℝ) : ℝ :=
  3 * a ^ 2 / (4 * Real.pi * Real.sqrt (r ^ 2 + a ^ 2) ^ 5)

/-- The sum of `g` over the electrons with spin up, less its sum over those with spin down. -/
noncomputable def spinSum {N : ℕ} (up : ℕ) (g : Space → ℝ) (x : Fin N → Space) : ℝ :=
  ∑ i : Fin N, if i.val < up then g (x i) else -g (x i)

noncomputable def nuclei : List (ℝ × Space) :=
  [(14, !₂[0, 0, -0.237]), (5, !₂[0, 0, 0.663])]

noncomputable def quantity : ℝ :=
  (molecule 3 2 nuclei).singularMean fun a => spinSum 2 fun y => spike a ‖y - !₂[0, 0, 0.663]‖

def Claim (bound : ℝ) : Prop :=
  bound ≤ quantity
```

No numerical facts are assumed, so `Facts` below is just `True`.

## Proof

Comments that start with `-->` or `/->` are Lean's own output: what is new in the first goal and its hypotheses before the next tactic, apart from very long entries. In them, … is a subterm that hasn't changed since that goal or hypothesis was last shown.

```lean
set_option maxHeartbeats 1500000
noncomputable section
abbrev X := Fin 3 → Space
def ee (i k : Fin 3) : X := Pi.single i (EuclideanSpace.single k 1)
def D (f : X → ℝ) (i k : Fin 3) (x : X) := fderiv ℝ f x (ee i k)
def K (f : X → ℝ) (i : Fin 3) (x : X) := ∑ k, D f i k x^2/2
abbrev Sm (f : X → ℝ) := ContDiff ℝ (⊤:ℕ∞) f
def HD (f : X → ℝ) (i k : Fin 3) (x : X) (d : ℝ) := HasDerivAt (fun t:ℝ => f (x+t • ee i k)) d 0
lemma hd {f} (h : Sm f) (i k x) : HD f i k x (D f i k x) :=
  (h.differentiable (by simp) x).hasFDerivAt.hasLineDerivAt _
lemma HD.eq {f i k x d} (h : HD f i k x d) (s : Sm f) : D f i k x=d := HasDerivAt.unique (hd s i k x) h
lemma HD.mu {f g i k x d e} (h : HD f i k x d) (s : HD g i k x e) : HD (fun x=>f x*g x) i k x (d*g x+f x*e) := by
  simpa [HD] using HasDerivAt.fun_mul h s
lemma HD.to {f i k x d e} (h : HD f i k x d) (s : d=e) : HD f i k x e := s ▸ h
lemma K0 (f i x) : 0≤ K f i x := by unfold K; positivity
structure Te (f : X → ℝ) : Prop where
  s : Sm f
  c : HasCompactSupport f
variable {f : X → ℝ}
lemma Te.d (H : Te f) (i k) : Continuous (D f i k) := (H.s.continuous_fderiv (by simp)).clm_apply continuous_const
lemma Te.int (H : Te f) {g : X → ℝ} (c : Continuous g) (z : ∀x, f x=0 → (∀i k,D f i k x=0) → g x=0) : Integrable g :=
  c.integrable_of_hasCompactSupport (HasCompactSupport.intro H.c fun x h => z x (image_eq_zero_of_notMem_tsupport h) (by simp [D,fderiv_of_notMem_tsupport ℝ h]))
lemma Te.i2 (H : Te f) {g : X → ℝ} (c : Continuous g) : Integrable fun x=>g x*f x^2 :=
  H.int (c.mul (H.s.continuous.pow 2)) (by intros; /-> x✝ : X;  a✝¹ : f x✝ = 0;  a✝ : ∀ (i k : Fin 3), D f i k x✝ = 0  ⊢ g x✝ * f x✝ ^ 2 = 0 -/ simp [*])
lemma Te.ik (H : Te f) {g : X → ℝ} (c : Continuous g) (i) : Integrable fun x=>g x*K f i x :=
  H.int (by have := H.d; unfold K; fun_prop) (by intros; /-> x✝ : X;  a✝¹ : f x✝ = 0;  a✝ : ∀ (i k : Fin 3), D f i k x✝ = 0  ⊢ g x✝ * K f i x✝ = 0 -/ simp [K, *])
def I (f : X → ℝ) (v : ℝ) := Integrable f ∧ ∫ x,f x=v
lemma ii (h : Integrable f) : I f (∫ x,f x) := ⟨h,rfl⟩
lemma I.add {g a b} (h : I f a) (k : I g b) : I (fun x=>f x+g x) (a+b) := ⟨h.1.add k.1,by rw [integral_add h.1 k.1,h.2,k.2]⟩
lemma I.sub {g a b} (h : I f a) (k : I g b) : I (fun x=>f x-g x) (a-b) := ⟨h.1.sub k.1,by rw [integral_sub h.1 k.1,h.2,k.2]⟩
lemma I.mul {a} (h : I f a) (c : ℝ) : I (fun x=>c*f x) (c*a) := ⟨h.1.const_mul c,by rw [integral_const_mul,h.2]⟩
lemma I.le {g a b} (h : I f a) (k : I g b) (l : ∀x,f x≤ g x) : a≤ b := h.2 ▸ k.2 ▸ integral_mono h.1 k.1 l
lemma I.to {g a} (h : I f a) (l : ∀x,f x=g x) : I g a := funext l ▸ h
lemma isum {f : Fin 3 → X → ℝ} {a : Fin 3 → ℝ} (h : ∀i,I (f i) (a i)) : I (fun x=>∑i,f i x) (∑i,a i) := by
  simpa only [Fin.sum_univ_three] using ((h 0).add (h 1)).add (h 2)
lemma Te.z (H : Te f) (i k) : I (D f i k) 0 := by
  have a := H.int (H.d i k) (by intros; /-> x✝ : X;  a✝¹ : f x✝ = 0;  a✝ : ∀ (i k : Fin 3), D f i k x✝ = 0  ⊢ D f i k x✝ = 0 -/ simp [*])
  --> a : Integrable (D f i k) volume
  refine ⟨a,?_⟩
  --> ⊢ ∫ (x : X), D f i k x = 0
  have := integral_mul_fderiv_eq_neg_fderiv_mul_of_integrable (μ:=volume) (f:=fun _:X=>(1:ℝ)) (g:=f) (v:=ee i k) (by simp) (by simp only [one_mul]; exact a) (by simpa using H.int H.s.continuous (by tauto)) (by intros; fun_prop) (by intro x _; /-> x : X;  a✝ : x ∈ tsupport fun x => 1  ⊢ DifferentiableAt ℝ f x -/ exact H.s.differentiable (by simp) x)
  --> this : ∫ (x : X), 1 * (fderiv ℝ f x) (ee i k) = -∫ (x : X), (fderiv ℝ (fun x => 1) x) (ee i k) * f x
  simpa [D] using this
structure Co (i : Fin 3) (y : X → Space) : Prop where
  s : ContDiff ℝ (⊤:ℕ∞) y
  e : ∀x k (t:ℝ),y (x+t • ee i k)=y x+t • EuclideanSpace.single k 1
lemma co (i c) : Co i (fun x=>x i-c) := ⟨by fun_prop,by intros; simp [ee]; /-> x✝ : X;  t✝ : ℝ  ⊢ x✝ i + t✝ • EuclideanSpace.single k✝ 1 - c = x✝ i - c + t✝ • EuclideanSpace.single k✝ 1 -/ abel⟩
lemma co2 (i j) (h : j≠i) : Co i (fun x=>x i-x j) := ⟨by fun_prop,by intros; simp [ee,h]; /-> x✝ : X;  t✝ : ℝ  ⊢ x✝ i + t✝ • EuclideanSpace.single k✝ 1 - x✝ j = x✝ i - x✝ j + t✝ • EuclideanSpace.single k✝ 1 -/ abel⟩
lemma ns (y : Space) : ‖y‖^2=∑k,y k^2 := by simp [EuclideanSpace.norm_sq_eq]
def s (a : ℝ) (y : Space) := (√(‖y‖^2+a^2))⁻¹
lemma s0 (a y) : 0≤ s a y := by unfold s; /-> ⊢ 0 ≤ (√(‖y‖ ^ 2 + a ^ 2))⁻¹ -/ positivity
lemma s1 {a : ℝ} (h : 0<a) (y) : (‖y‖^2+a^2)*s a y^2=1 := by
  rw [s,inv_pow,Real.sq_sqrt (by positivity)]; field_simp
lemma s2 {a : ℝ} (h : 0<a) (y) : ‖y‖^2*s a y^2≤ 1 := by nlinarith [s1 h y,sq_nonneg (a*s a y)]
lemma s4 {a : ℝ} (h : 0<a) (y) : ‖y‖*s a y≤ 1 := by nlinarith [s2 h y,sq_nonneg (‖y‖*s a y-1)]
lemma Co.sm {i y a} (C : Co i y) (h : 0<a) : Sm fun x=>_root_.s a (y x) :=
  (((C.s.norm_sq ℝ).add contDiff_const).sqrt (by intro x; positivity)).inv (by intro x; /-> x : X  ⊢ √(‖y x‖ ^ 2 + a ^ 2) ≠ 0 -/ positivity)
lemma cd {i y} (C : Co i y) (k x) : HD (fun x=>y x k) i k x 1 := by
  simpa [HD,C.e] using (hasDerivAt_id' (0:ℝ)).const_add (y x k)
lemma sd {i y a} (C : Co i y) (h : 0<a) (k x) : HD (fun x=>s a (y x)) i k x (-y x k*s a (y x)^3) := by
  have := ((((((hasDerivAt_id' (0:ℝ)).smul_const (EuclideanSpace.single k (1:ℝ))).const_add (y x)).norm_sq).add_const (a^2)).sqrt (by positivity)).fun_inv (by positivity)
  --> this : HasDerivAt (fun i => (√(‖y x + i • EuclideanSpace.single k 1‖ ^ 2 + a ^ 2))⁻¹) (-(2 * inner ℝ (y x + 0 • EuclideanSpace.single k 1) (1 • EuclideanSpace.single k 1) / (2 * √(‖y x + 0 • EuclideanSpace.single k 1‖ ^ 2 + a ^ 2))) / √(‖y x + 0 • EuclideanSpace.single k 1‖ ^ 2 + a ^ 2) ^ 2) 0
  simp only [HD,C.e,s]
  --> ⊢ HasDerivAt (fun t => (√(‖y x + t • EuclideanSpace.single k 1‖ ^ 2 + a ^ 2))⁻¹) (-(y x).ofLp k * (√(‖y x‖ ^ 2 + a ^ 2))⁻¹ ^ 3) 0
  refine this.congr_deriv ?_
  --> ⊢ -(2 * inner ℝ (y x + 0 • EuclideanSpace.single k 1) (1 • EuclideanSpace.single k 1) / (2 * √(‖y x + 0 • EuclideanSpace.single k 1‖ ^ 2 + a ^ 2))) / √(‖y x + 0 • EuclideanSpace.single k 1‖ ^ 2 + a ^ 2) ^ 2 = -(y x).ofLp k * (√(‖y x‖ ^ 2 + a ^ 2))⁻¹ ^ 3
  simp [EuclideanSpace.inner_single_right]; /-> ⊢ -(2 * (y x).ofLp k / (2 * √(‖y x‖ ^ 2 + a ^ 2))) / √(‖y x‖ ^ 2 + a ^ 2) ^ 2 = -((y x).ofLp k * (√(‖y x‖ ^ 2 + a ^ 2) ^ 3)⁻¹) -/ field_simp
lemma ibp (H : Te f) {i y h} {m : X → ℝ} (C : Co i y) (S : Sm h) (d : ∀k x,HD h i k x (-y x k*m x)) :
    I (fun x=>(3*h x-‖y x‖^2*m x)*f x^2+2*h x*f x*∑k,y x k*D f i k x) 0 := by
  have t (k) : Te fun x=>h x*y x k*f x*f x := ⟨((S.mul (contDiff_euclidean.1 C.s k)).mul H.s).mul H.s,H.c.mul_left⟩
  have := isum fun k=>(t k).z i k
  --> this : I (fun x => ∑ i_1, D (fun x => h x * (y x).ofLp i_1 * f x * f x) i i_1 x) (∑ i, 0)
  rw [Finset.sum_const_zero] at this
  --> this : I (fun x => ∑ i_1, D (fun x => h x * (y x).ofLp i_1 * f x * f x) i i_1 x) 0
  refine this.to fun x=>?_
  --> x : X  ⊢ ∑ i_1, D (fun x => h x * (y x).ofLp i_1 * f x * f x) i i_1 x = …
  have e (k) := ((((d k x).mu (cd C k x)).mu (hd H.s i k x)).mu (hd H.s i k x)).eq (t k).s
  --> e : ∀ (k : Fin 3), D (fun x => h x * (y x).ofLp k * f x * f x) i k x = ((-(y x).ofLp k * m x * (y x).ofLp k + h x * 1) * f x + h x * (y x).ofLp k * D f i k x) * f x + h x * (y x).ofLp k * f x * D f i k x
  simp only [e,ns,Fin.sum_univ_three]; ring
lemma hy0 (H : Te f) {i y h} {m : X → ℝ} (C : Co i y) (S : Sm h) (d : ∀k x,HD h i k x (-y x k*m x))
    (p : ∀x,0≤ h x) (q c : ℝ) (hc : 0<c) (l : ∀x,‖y x‖^2*m x≤ (2-q)*h x) {a} (ha : 0<a) :
    c*q/2*(∫ x,h x*s a (y x)*f x^2)≤ (∫ x,h x*K f i x)+c^2/2*∫ x,h x*f x^2 := by
  have b := ibp H C (S.mul (C.sm ha)) (m:=fun x=>m x*s a (y x)+h x*s a (y x)^3) fun k x=>((d k x).mu (sd C ha k x)).to (by ring)
  --> b : I (fun x => (3 * (h x * s a (y x)) - ‖y x‖ ^ 2 * (m x * s a (y x) + h x * s a (y x) ^ 3)) * f x ^ 2 + 2 * (h x * s a (y x)) * f x * ∑ k, (y x).ofLp k * D f i k x) 0
  refine (((ii (H.i2 (S.mul (C.sm ha)).continuous)).mul (c*q/2)).le (((ii (H.ik S.continuous i)).add ((ii (H.i2 S.continuous)).mul (c^2/2))).add (b.mul (c/2))) fun x=>?_).trans (by simp)
  --> x : X
  --> ⊢ c * q / 2 * (h x * s a (y x) * f x ^ 2) ≤ h x * K f i x + c ^ 2 / 2 * (h x * f x ^ 2) + c / 2 * ((3 * (h x * s a (y x)) - ‖y x‖ ^ 2 * (m x * s a (y x) + h x * s a (y x) ^ 3)) * f x ^ 2 + 2 * (h x * s a (y x)) * f x * ∑ k, (y x).ofLp k * D f i k x)
  have := p x
  --> this : 0 ≤ h x
  have := s0 a (y x)
  --> this : 0 ≤ s a (y x)
  have A : 0≤ h x*∑k,(D f i k x+c*s a (y x)*f x*y x k)^2 := by positivity
  have B := mul_le_mul_of_nonneg_left (l x) (by positivity : 0≤ c*s a (y x)*f x^2)
  --> B : c * s a (y x) * f x ^ 2 * (‖y x‖ ^ 2 * m x) ≤ c * s a (y x) * f x ^ 2 * ((2 - q) * h x)
  have E := mul_le_mul_of_nonneg_left (s2 ha (y x)) (by positivity : 0≤ c*h x*(c+s a (y x))*f x^2)
  --> E : c * h x * (c + s a (y x)) * f x ^ 2 * (‖y x‖ ^ 2 * s a (y x) ^ 2) ≤ c * h x * (c + s a (y x)) * f x ^ 2 * 1
  simp only [K,ns,Fin.sum_univ_three] at A B E ⊢
  --> A : 0 ≤ h x * ((D f i 0 x + c * s a (y x) * f x * (y x).ofLp 0) ^ 2 + (D f i 1 x + c * s a (y x) * f x * (y x).ofLp 1) ^ 2 + (D f i 2 x + c * s a (y x) * f x * (y x).ofLp 2) ^ 2)
  --> B : c * s a (y x) * f x ^ 2 * (((y x).ofLp 0 ^ 2 + (y x).ofLp 1 ^ 2 + (y x).ofLp 2 ^ 2) * m x) ≤ …
  --> E : c * h x * (c + s a (y x)) * f x ^ 2 * (((y x).ofLp 0 ^ 2 + (y x).ofLp 1 ^ 2 + (y x).ofLp 2 ^ 2) * s a (y x) ^ 2) ≤ …
  --> ⊢ … ≤ h x * (D f i 0 x ^ 2 / 2 + D f i 1 x ^ 2 / 2 + D f i 2 x ^ 2 / 2) + c ^ 2 / 2 * (h x * f x ^ 2) + c / 2 * ((3 * (h x * s a (y x)) - ((y x).ofLp 0 ^ 2 + (y x).ofLp 1 ^ 2 + (y x).ofLp 2 ^ 2) * …) * f x ^ 2 + 2 * (h x * s a (y x)) * f x * ((y x).ofLp 0 * D f i 0 x + (y x).ofLp 1 * D f i 1 x + (y x).ofLp 2 * D f i 2 x))
  linarith
open Filter Topology
lemma fat (H : Te f) {i y h b} (C : Co i y) (S : Sm h) (p : ∀x,0≤ h x) (l : ∀a>0,(∫ x,h x*s a (y x)*f x^2)≤ b) :
    ∃v,I (fun x=>h x*‖y x‖⁻¹*f x^2) v ∧ v≤ b := by
  let F (n:ℕ) (x) := h x*s (1/(n+1)) (y x)*f x^2
  have Fi (n) : Integrable (F n) := H.i2 (S.mul (C.sm (by positivity))).continuous
  have P (a x) : 0≤ h x*s a (y x)*f x^2 := mul_nonneg (mul_nonneg (p x) (s0 _ _)) (sq_nonneg _)
  have b0 := (integral_nonneg (P 1)).trans (l 1 one_pos)
  --> b0 : 0 ≤ b
  have N : 0≤ᵐ[volume] fun x=>h x*‖y x‖⁻¹*f x^2 := .of_forall fun x=>by have := p x; dsimp; /-> x : X;  this : 0 ≤ h x  ⊢ 0 ≤ h x * ‖y x‖⁻¹ * f x ^ 2 -/ positivity
  have L : ∫⁻ x,ENNReal.ofReal (h x*‖y x‖⁻¹*f x^2)≤ ENNReal.ofReal b := by
    refine (lintegral_mono fun x=>?_).trans ((lintegral_liminf_le' (u:=atTop) fun n=>(Fi n).aemeasurable.ennreal_ofReal).trans ?_)
    --> x : X  ⊢ ENNReal.ofReal (h x * ‖y x‖⁻¹ * f x ^ 2) ≤ liminf (fun i => ENNReal.ofReal (F i x)) atTop
    · by_cases z : ‖y x‖=0
      --> z : ‖y x‖ = 0
      · simp [z]
      --> z : ¬‖y x‖ = 0
      have t := (((((tendsto_one_div_add_atTop_nhds_zero_nat (𝕜:=ℝ)).pow 2).const_add (‖y x‖^2)).sqrt.inv₀ (by simpa using z)).const_mul (h x)).mul_const (f x^2)
      --> t : Tendsto (fun x_1 => h x * (√(‖y x‖ ^ 2 + (1 / (↑x_1 + 1)) ^ 2))⁻¹ * f x ^ 2) atTop (𝓝 (h x * (√(‖y x‖ ^ 2 + 0 ^ 2))⁻¹ * f x ^ 2))
      refine le_trans (by simp) (ENNReal.tendsto_ofReal t).liminf_eq.ge
    --> ⊢ liminf (fun i => ∫⁻ (a : X), ENNReal.ofReal (F i a)) atTop ≤ ENNReal.ofReal b
    · refine liminf_le_of_frequently_le' (.of_forall fun n=>?_)
      --> n : ℕ  ⊢ ∫⁻ (a : X), ENNReal.ofReal (F n a) ≤ ENNReal.ofReal b
      rw [←ofReal_integral_eq_lintegral_ofReal (Fi n) (.of_forall (P _))]
      --> ⊢ ENNReal.ofReal (∫ (x : X), F n x) ≤ ENNReal.ofReal b
      exact ENNReal.ofReal_le_ofReal (l _ (by positivity))
  have J : Integrable fun x=>h x*‖y x‖⁻¹*f x^2 := ⟨((S.continuous.measurable.mul C.s.continuous.measurable.norm.inv).mul (H.s.continuous.measurable.pow_const 2)).aestronglyMeasurable,(hasFiniteIntegral_iff_ofReal N).2 (L.trans_lt (by simp))⟩
  refine ⟨_,ii J,?_⟩
  --> ⊢ ∫ (x : X), h x * ‖y x‖⁻¹ * f x ^ 2 ≤ b
  rwa [←ofReal_integral_eq_lintegral_ofReal J N,ENNReal.ofReal_le_ofReal_iff b0] at L
def M := molecule 3 2 nuclei
lemma te (H : M.IsState f) : Te f := ⟨H.1,H.2.1⟩
lemma Te.n (H : Te f) : Integrable fun x=>f x^2 := by simpa using H.i2 (continuous_const (y:=1))
lemma one (H : M.IsState f) : I (fun x=>f x^2) 1 := ⟨(te H).n,H.2.2.2⟩
def v (f i) := √(2*∫ x,K f i x)
lemma v0 (f i) : 0≤ v f i := Real.sqrt_nonneg _
lemma Te.k (H : Te f) (i) : I (K f i) (v f i^2/2) := ⟨by simpa using H.ik (continuous_const (y:=1)) i,by
  --> ⊢ ∫ (x : X), K f i x = v f i ^ 2 / 2
  rw [v,Real.sq_sqrt (mul_nonneg two_pos.le (integral_nonneg (K0 f i)))]; /-> ⊢ ∫ (x : X), K f i x = (2 * ∫ (x : X), K f i x) / 2 -/ ring⟩
lemma hy1 (H : Te f) {i y a c} (C : Co i y) (ha : 0<a) (hc : 0<c) : c*(∫ x,s a (y x)*f x^2)≤ v f i^2/2+c^2/2*∫ x,f x^2 := by
  simpa [(H.k i).2] using hy0 H C (h:=fun _=>1) (m:=fun _=>0) contDiff_const (by intros; simp [HD,hasDerivAt_const]) (by simp) 2 c hc (by simp) ha
lemma hy2 (H : M.IsState f) {i y a} (C : Co i y) (ha : 0<a) : (∫ x,s a (y x)*f x^2)≤ v f i := by
  by_contra! h
  --> h : v f i < ∫ (x : X), s a (y x) * f x ^ 2  ⊢ False
  have := hy1 (te H) C ha ((v0 f i).trans_lt h)
  --> this : (∫ (x : X), s a (y x) * f x ^ 2) * ∫ (x : X), s a (y x) * f x ^ 2 ≤ v f i ^ 2 / 2 + (∫ (x : X), s a (y x) * f x ^ 2) ^ 2 / 2 * ∫ (x : X), f x ^ 2
  rw [H.2.2.2] at this
  --> this : … ≤ v f i ^ 2 / 2 + … * 1
  nlinarith [v0 f i]
lemma Te.w (H : Te f) {i y} (C : Co i y) : Integrable fun x=>‖y x‖⁻¹*f x^2 := by
  obtain ⟨_,h,_⟩ := fat H C (h:=fun _=>1) (b:=v f i^2/2+1^2/2*∫ x,f x^2) contDiff_const (by simp) fun a ha=>by simpa using hy1 H C ha one_pos
  --> w✝ : ℝ;  h : I (fun x => 1 * ‖y x‖⁻¹ * f x ^ 2) w✝
  --> right✝ : w✝ ≤ v f i ^ 2 / 2 + 1 ^ 2 / 2 * ∫ (x : X), f x ^ 2
  simpa using h.1
def W (f : X → ℝ) (c : Space) (i : Fin 3) := ∫ x:X,‖x i-c‖⁻¹*f x^2
lemma iw (H : Te f) (c i) : I (fun x=>‖x i-c‖⁻¹*f x^2) (W f c i) := ii (H.w (co i c))
lemma wv (H : M.IsState f) (c i) : W f c i≤ v f i := by
  obtain ⟨_,⟨_,rfl⟩,h⟩ := fat (te H) (co i c) (h:=fun _=>1) (b:=v f i) contDiff_const (by simp) fun a ha=>by simpa using hy2 H (co i c) ha
  --> left✝ : Integrable (fun x => 1 * ‖x i - c‖⁻¹ * f x ^ 2) volume
  --> h : ∫ (x : X), (fun x => 1 * ‖x i - c‖⁻¹ * f x ^ 2) x ≤ v f i
  simpa [W] using h
def A : Space := !₂[0,0,-0.237]
def B : Space := !₂[0,0,0.663]
def R (x : X) := ‖x 1-x 0‖⁻¹+‖x 2-x 0‖⁻¹+‖x 2-x 1‖⁻¹
lemma R0 (x) : 0≤ R x := by unfold R; /-> ⊢ 0 ≤ ‖x 1 - x 0‖⁻¹ + ‖x 2 - x 0‖⁻¹ + ‖x 2 - x 1‖⁻¹ -/ positivity
def RR (f : X → ℝ) := ∫ x,R x*f x^2
lemma RR0 (f) : 0≤ RR f := integral_nonneg fun x=>mul_nonneg (R0 x) (sq_nonneg _)
lemma ir (H : Te f) : I (fun x=>R x*f x^2) (RR f) := ii (by
  --> ⊢ Integrable (fun x => R x * f x ^ 2) volume
  simp only [R,add_mul]
  --> ⊢ Integrable (fun x => ‖x 1 - x 0‖⁻¹ * f x ^ 2 + ‖x 2 - x 0‖⁻¹ * f x ^ 2 + ‖x 2 - x 1‖⁻¹ * f x ^ 2) volume
  exact ((H.w (co2 1 0 (by decide))).add (H.w (co2 2 0 (by decide)))).add (H.w (co2 2 1 (by decide))))
def E := M.groundEnergy-nuclearRepulsion nuclei
def e (f : X → ℝ) (x : X) := (∑i,K f i x)+(R x-(∑i,(14*‖x i-A‖⁻¹+5*‖x i-B‖⁻¹))-E)*f x^2
def Q (f : X → ℝ) := (∑i,(v f i^2/2-14*W f A i-5*W f B i))+RR f-E*∫ x,f x^2
macro "s3" : tactic => `(tactic| simp only [Fin.sum_univ_three] at *)
lemma iq (H : Te f) : I (e f) (Q f) :=
  (((isum fun i=>((H.k i).sub ((iw H A i).mul 14)).sub ((iw H B i).mul 5)).add (ir H)).sub ((ii H.n).mul E)).to fun x=>by unfold e; s3; /-> ⊢ K f 0 x - 14 * (‖x 0 - A‖⁻¹ * f x ^ 2) - 5 * (‖x 0 - B‖⁻¹ * f x ^ 2) + (K f 1 x - 14 * (‖x 1 - A‖⁻¹ * f x ^ 2) - 5 * (‖x 1 - B‖⁻¹ * f x ^ 2)) + (K f 2 x - 14 * (‖x 2 - A‖⁻¹ * f x ^ 2) - 5 * (‖x 2 - B‖⁻¹ * f x ^ 2)) + R x * f x ^ 2 - E * f x ^ 2 = K f 0 x + K f 1 x + K f 2 x + (R x - (14 * ‖x 0 - A‖⁻¹ + 5 * ‖x 0 - B‖⁻¹ + (14 * ‖x 1 - A‖⁻¹ + 5 * ‖x 1 - B‖⁻¹) + (14 * ‖x 2 - A‖⁻¹ + 5 * ‖x 2 - B‖⁻¹)) - E) * f x ^ 2 -/ ring
lemma en (H : M.IsState f) : M.energy f=Q f+M.groundEnergy*1 := by
  refine (((iq (te H)).add ((one H).mul _)).to fun x=>?_).2
  --> x : X  ⊢ e f x + M.groundEnergy * f x ^ 2 = kinetic M.mass f x + M.potential x * f x ^ 2
  have a : Finset.Iio (0:Fin 3)=∅ := by decide
  have b : Finset.Iio (1:Fin 3)={0} := by decide
  have c : Finset.Iio (2:Fin 3)={0,1} := by decide
  unfold e E
  --> ⊢ ∑ i, K f i x + (R x - ∑ i, (14 * ‖x i - A‖⁻¹ + 5 * ‖x i - B‖⁻¹) - (M.groundEnergy - nuclearRepulsion nuclei)) * f x ^ 2 + M.groundEnergy * f x ^ 2 = …
  generalize M.groundEnergy=z
  --> z : ℝ  ⊢ ∑ i, K f i x + (… - (z - nuclearRepulsion nuclei)) * f x ^ 2 + z * f x ^ 2 = …
  simp [M,molecule,kinetic,coulomb,Fin.sum_univ_three,a,b,c,K,D,ee,R,nuclei,A,B]; ring
lemma ql (H : M.IsState f) : (∑i,(v f i-19)^2)/2-541.5+RR f-E≤ Q f := by
  have w := wv H
  --> w : ∀ (c : Space) (i : Fin 3), W f c i ≤ v f i
  rw [Q,H.2.2.2]; s3; /-> ⊢ ((v f 0 - 19) ^ 2 + (v f 1 - 19) ^ 2 + (v f 2 - 19) ^ 2) / 2 - 541.5 + RR f - E ≤ v f 0 ^ 2 / 2 - 14 * W f A 0 - 5 * W f B 0 + (v f 1 ^ 2 / 2 - 14 * W f A 1 - 5 * W f B 1) + (v f 2 ^ 2 / 2 - 14 * W f A 2 - 5 * W f B 2) + RR f - E * 1 -/ linarith [w A 0,w A 1,w A 2,w B 0,w B 1,w B 2]
lemma q0 (H : M.IsState f) : 0≤ Q f := by
  have : M.groundEnergy≤ M.energy f := csInf_le ⟨M.groundEnergy-E-542,by
    --> ⊢ M.groundEnergy - E - 542 ∈ lowerBounds (M.energy '' {ψ | M.IsState ψ})
    rintro _ ⟨g,h,rfl⟩
    --> g : (Fin 3 → Space) → ℝ;  h : g ∈ {ψ | M.IsState ψ}  ⊢ M.groundEnergy - E - 542 ≤ M.energy g
    linarith [en h,ql h,RR0 g,(by positivity : 0≤ ∑i,(v g i-19)^2)]⟩ ⟨f,H,rfl⟩
  linarith [en H]
lemma qp (H : Te f) (P : Pauli 2 f) : 0≤ Q f := by
  rw [←(iq H).2]
  --> ⊢ 0 ≤ ∫ (x : X), e f x
  rcases (integral_nonneg (μ:=volume) (f:=fun x=>f x^2) fun x=>sq_nonneg (f x)).eq_or_lt with z|z
  --> z : 0 = ∫ (x : X), f x ^ 2
  · apply integral_nonneg_of_ae
    --> ⊢ 0 ≤ᵐ[volume] e f
    filter_upwards [(integral_eq_zero_iff_of_nonneg (f:=fun x=>f x^2) (fun x=>sq_nonneg (f x)) H.n).1 z.symm] with x h
    --> x : X;  h : f x ^ 2 = 0 x  ⊢ 0 x ≤ e f x
    simp only [e,h,Pi.zero_apply,mul_zero,K]; /-> ⊢ 0 ≤ ∑ i, ∑ k, D f i k x ^ 2 / 2 + 0 -/ positivity
  --> z : 0 < ∫ (x : X), f x ^ 2
  obtain ⟨c,c0,hc⟩ : ∃c:ℝ,0<c ∧ c^2*(∫ x,f x^2)=1 := ⟨(√(∫ x,f x^2))⁻¹,by positivity,by rw [inv_pow,Real.sq_sqrt z.le]; /-> ⊢ (∫ (x : X), f x ^ 2)⁻¹ * ∫ (x : X), f x ^ 2 = 1 -/ field_simp⟩
  have S : M.IsState fun x=>c*f x := ⟨contDiff_const.mul H.s,H.c.mul_left,fun i j a b x=>by simp [P i j a b x],by simpa [mul_pow,integral_const_mul] using hc⟩
  have d (i k x) : D (fun x=>c*f x) i k x=c*D f i k x := HD.eq (HasDerivAt.const_mul c (hd H.s i k x)) S.1
  have := (q0 S).trans ((iq (te S)).le ((ii (iq H).1).mul (c^2)) fun x=>by simp only [e,K,d]; s3; /-> x : X  ⊢ (long) -/ linarith)
  --> this : 0 ≤ c ^ 2 * ∫ (x : X), e f x
  exact nonneg_of_mul_nonneg_right this (by positivity)
lemma vir (H : M.IsState f) : E≤ (∑i,(10/3*v f i-v f i^2/5))+2/3*Q f := by
  have T := te H
  --> T : Te f
  let b : X := fun _=>(3/5:ℝ) • A
  let L (x:X) := (2/5:ℝ) • x+b
  have S : Te fun x=>f (L x) := ⟨T.s.comp (by fun_prop),T.c.comp_homeomorph ((Homeomorph.smulOfNeZero (2/5:ℝ) (by norm_num)).trans (Homeomorph.addRight b))⟩
  have p := qp S fun i j a b x=>H.2.2.1 i j a b (L x)
  --> p : 0 ≤ Q fun x => f (L x)
  have d (i k x) : D (fun x=>f (L x)) i k x=2/5*D f i k (L x) := by
    have l : HasFDerivAt L _ x := ((hasFDerivAt_id (𝕜:=ℝ) x).const_smul (2/5:ℝ)).add_const b
    --> l : HasFDerivAt L ((2 / 5) • ContinuousLinearMap.id ℝ X) x
    have := ((T.s.differentiable (by simp) (L x)).hasFDerivAt.comp x l).fderiv
    --> this : fderiv ℝ (f ∘ L) x = fderiv ℝ f (L x) ∘SL ((2 / 5) • ContinuousLinearMap.id ℝ X)
    simp only [Function.comp_def] at this
    --> this : fderiv ℝ (fun x => f (L x)) x = fderiv ℝ f (L x) ∘SL ((2 / 5) • ContinuousLinearMap.id ℝ X)
    simp [D,this]
  have key {g a} (h : I g a) (l : ∀x,e (fun x=>f (L x)) x≤ g (L x)) : 0≤ a := by
    have := p.trans ((iq S).le (ii ((h.1.comp_add_right b).comp_smul (R:=2/5) (by norm_num))) l)
    --> this : 0 ≤ ∫ (x : X), g ((2 / 5) • x + b)
    rw [Measure.integral_comp_smul volume (fun x=>g (x+b)),integral_add_right_eq_self,h.2] at this
    --> this : 0 ≤ |((2 / 5) ^ Module.finrank ℝ X)⁻¹| • a
    exact nonneg_of_mul_nonneg_right this (by positivity)
  have := key (((isum fun i=>((T.k i).mul (4/25)).sub ((iw T A i).mul (28/5))).add ((ir T).mul (2/5))).sub ((one H).mul E)) fun x=>by
    --> x : X
    --> ⊢ e (fun x => f (L x)) x ≤ ∑ i, (4 / 25 * K f i (L x) - 28 / 5 * (‖L x i - A‖⁻¹ * f (L x) ^ 2)) + 2 / 5 * (R (L x) * f (L x) ^ 2) - E * f (L x) ^ 2
    have a (i) : L x i-A=(2/5:ℝ) • (x i-A) := by simp [L,b]; /-> ⊢ (2 / 5) • x i + (3 / 5) • A - A = (2 / 5) • (x i - A) -/ module
    have c (i j) : L x i-L x j=(2/5:ℝ) • (x i-x j) := by simp [L,b]; /-> ⊢ (2 / 5) • x i - (2 / 5) • x j = (2 / 5) • (x i - x j) -/ module
    have : 0≤ (∑i,‖x i-B‖⁻¹)*f (L x)^2 := by positivity
    simp only [e,K,d,R,a,c,norm_smul,mul_inv,show ‖(2/5:ℝ)‖=2/5 by norm_num,Fin.sum_univ_three] at this ⊢
    --> this : 0 ≤ (‖x 0 - B‖⁻¹ + ‖x 1 - B‖⁻¹ + ‖x 2 - B‖⁻¹) * f (L x) ^ 2  ⊢ (long)
    linarith
  --> this : 0 ≤ ∑ i, (4 / 25 * (v f i ^ 2 / 2) - 28 / 5 * W f A i) + 2 / 5 * RR f - E * 1
  rw [Q,H.2.2.2]; s3; linarith [wv H B 0,wv H B 1,wv H B 2]
lemma ap (H : M.IsState f) (q : Q f≤ 0.01) : (∑i,v f i^2/2)+RR f≤ 2400 ∧ ∑i,v f i≤ 120 := by
  have := vir H; have := ql H; have := RR0 f
  --> this✝¹ : E ≤ ∑ i, (10 / 3 * v f i - v f i ^ 2 / 5) + 2 / 3 * Q f
  --> this✝ : (∑ i, (v f i - 19) ^ 2) / 2 - 541.5 + RR f - E ≤ Q f;  this : 0 ≤ RR f
  have z (i) := sq_nonneg (v f i-32)
  --> z : ∀ (i : Fin 3), 0 ≤ (v f i - 32) ^ 2
  s3; /-> this✝ : E ≤ 10 / 3 * v f 0 - v f 0 ^ 2 / 5 + (10 / 3 * v f 1 - v f 1 ^ 2 / 5) + (10 / 3 * v f 2 - v f 2 ^ 2 / 5) + 2 / 3 * Q f;  this : ((v f 0 - 19) ^ 2 + (v f 1 - 19) ^ 2 + (v f 2 - 19) ^ 2) / 2 - 541.5 + RR f - E ≤ Q f  ⊢ v f 0 ^ 2 / 2 + v f 1 ^ 2 / 2 + v f 2 ^ 2 / 2 + RR f ≤ 2400 ∧ v f 0 + v f 1 + v f 2 ≤ 120 -/ constructor <;> linarith [z 0,z 1,z 2]
def g (a : ℝ) (i : Fin 3) (x : X) := s a (x i-B)
lemma gs {a} (h : 0<a) (i) : Sm (g a i) := (co i B).sm h
lemma gd {a} (h : 0<a) (i j k x) : HD (g a i) j k x (-(x j-B) k*if i=j then g a i x^3 else 0) := by
  split_ifs with z
  --> z : i = j  ⊢ HD (g a i) j k x (-(x j - B).ofLp k * g a i x ^ 3)
  · subst z; /-> ⊢ HD (g a i) i k x (-(x i - B).ofLp k * g a i x ^ 3) -/ exact sd (co i B) h k x
  --> z : ¬i = j  ⊢ HD (g a i) j k x (-(x j - B).ofLp k * 0)
  · simp [HD,g,ee,z,hasDerivAt_const]
lemma gh (H : Te f) {a} (h : 0<a) (i j C) (q c : ℝ) (hq : 0<q) (hc : 0<c) (o : (i≠j ∧ q=2) ∨ (i=j ∧ C=B ∧ q=1)) :
    ∃w,I (fun x=>g a i x*‖x j-C‖⁻¹*f x^2) w ∧ w≤ ((∫ x,g a i x*K f j x)+c^2/2*∫ x,g a i x*f x^2)/(c*q/2) := by
  refine fat H (co j C) (gs h i) (fun x=>s0 _ _) fun b hb=>(le_div_iff₀' (by positivity)).2 ?_
  --> b : ℝ;  hb : b > 0
  --> ⊢ c * q / 2 * ∫ (x : X), g a i x * s b (x j - C) * f x ^ 2 ≤ (∫ (x : X), g a i x * K f j x) + …
  rcases o with ⟨z,rfl⟩|⟨rfl,rfl,rfl⟩
  --> z : i ≠ j;  hq : 0 < 2  ⊢ c * 2 / 2 * … ≤ …
  · exact hy0 H (co j C) (gs h i) (m:=fun _=>0) (fun k x=>by simpa [z] using gd h i j k x) (fun x=>s0 _ _) _ c hc (by simp) hb
  --> hq : 0 < 1
  --> ⊢ c * 1 / 2 * ∫ (x : X), g a i x * s b (x i - B) * f x ^ 2 ≤ (∫ (x : X), g a i x * K f i x) + …
  · exact hy0 H (co i B) (gs h i) (sd (co i B) h) (fun x=>s0 _ _) _ c hc (fun x=>by unfold g; nlinarith [s2 h (x i-B),s0 a (x i-B)]) hb
lemma tri {a} (h : 0<a) (y) : s a (y-B)*‖y-A‖⁻¹≤ 10/9*(s a (y-B)+‖y-A‖⁻¹) := by
  have n : ‖A-B‖^2=0.81 := by rw [ns]; simp [A,B,Fin.sum_univ_three]; /-> ⊢ (-0.237 - 0.663) ^ 2 = 0.81 -/ norm_num
  have t := norm_sub_le_norm_sub_add_norm_sub A y B
  --> t : ‖A - B‖ ≤ ‖A - y‖ + ‖y - B‖
  rw [norm_sub_rev A y] at t
  --> t : ‖A - B‖ ≤ ‖y - A‖ + ‖y - B‖
  have l : 0.9≤ ‖y-A‖+‖y-B‖ := by nlinarith [norm_nonneg (A-B)]
  have p := s0 a (y-B)
  --> p : 0 ≤ s a (y - B)
  have u : 0≤ ‖y-A‖⁻¹ := by positivity
  have w : ‖y-A‖*‖y-A‖⁻¹≤ 1 := mul_inv_le_one
  linarith [mul_le_mul_of_nonneg_left l (mul_nonneg p u),mul_le_mul_of_nonneg_left w p,mul_le_mul_of_nonneg_left (s4 h (y-B)) u]
def bb (f : X → ℝ) (a i x) := g a i x*e f x-g a i x^3*f x*(∑k,(x i-B) k*D f i k x)/2
def SS (f : X → ℝ) (a) (i : Fin 3) := ∫ x:X,spike a ‖x i-B‖*f x^2
lemma sp (a y) : spike a ‖y‖=3*a^2/4/Real.pi*s a y^5 := by unfold spike s; /-> ⊢ 3 * a ^ 2 / (4 * Real.pi * √(‖y‖ ^ 2 + a ^ 2) ^ 5) = 3 * a ^ 2 / 4 / Real.pi * (√(‖y‖ ^ 2 + a ^ 2))⁻¹ ^ 5 -/ ring
lemma isp (H : Te f) {a} (h : 0<a) (i) : I (fun x=>spike a ‖x i-B‖*f x^2) (SS f a i) :=
  ii (H.i2 (by simp only [sp]; /-> ⊢ Continuous fun x => 3 * a ^ 2 / 4 / Real.pi * s a (x i - B) ^ 5 -/ exact continuous_const.mul ((gs h i).continuous.pow 5)))
lemma low (H : M.IsState f) {a} (h : 0<a) (i) : ∃F w,I F w ∧ (∀x,F x≤ bb f a i x) ∧ Real.pi*SS f a i-max 16 (442.12+E)*v f i≤ w := by
  have T := te H
  --> T : Te f
  have G := ii (T.i2 (gs h i).continuous)
  --> G : I (fun x => g a i x * f x ^ 2) (∫ (x : X), g a i x * f x ^ 2)
  have k (j) := ii (T.ik (gs h i).continuous j)
  --> k : ∀ (j : Fin 3), I (fun x => g a i x * K f j x) (∫ (x : X), g a i x * K f j x)
  have cr (j) (z : i≠j) : ∃w,I (fun x=>g a i x*(K f j x-(14*‖x j-A‖⁻¹+5*‖x j-B‖⁻¹)*f x^2)) w ∧ -180.5*(∫ x,g a i x*f x^2)≤ w := by
    obtain ⟨_,b,c⟩ := gh T h i j A 2 19 two_pos (by norm_num) (by simp [z])
    --> b : I (fun x => g a i x * ‖x j - A‖⁻¹ * f x ^ 2) w✝
    --> c : w✝ ≤ ((∫ (x : X), g a i x * K f j x) + 19 ^ 2 / 2 * ∫ (x : X), g a i x * f x ^ 2) / (19 * 2 / 2)
    obtain ⟨_,d,e⟩ := gh T h i j B 2 19 two_pos (by norm_num) (by simp [z])
    --> b : I (fun x => g a i x * ‖x j - A‖⁻¹ * f x ^ 2) w✝¹
    --> c : w✝¹ ≤ ((∫ (x : X), g a i x * K f j x) + 19 ^ 2 / 2 * ∫ (x : X), g a i x * f x ^ 2) / (19 * 2 / 2)
    --> d : I (fun x => g a i x * ‖x j - B‖⁻¹ * f x ^ 2) w✝
    --> e : w✝ ≤ ((∫ (x : X), g a i x * K f j x) + 19 ^ 2 / 2 * ∫ (x : X), g a i x * f x ^ 2) / (19 * 2 / 2)
    exact ⟨_,(((k j).sub (b.mul 14)).sub (d.mul 5)).to fun x=>by ring,by linarith⟩
  obtain ⟨_,a1,b1⟩ := cr (i+1) (by omega)
  --> a1 : I (fun x => g a i x * (K f (i + 1) x - (14 * ‖x (i + 1) - A‖⁻¹ + 5 * ‖x (i + 1) - B‖⁻¹) * f x ^ 2)) w✝
  --> b1 : -180.5 * ∫ (x : X), g a i x * f x ^ 2 ≤ w✝
  obtain ⟨_,a2,b2⟩ := cr (i+2) (by omega)
  --> a1 : I (fun x => g a i x * (K f (i + 1) x - (14 * ‖x (i + 1) - A‖⁻¹ + 5 * ‖x (i + 1) - B‖⁻¹) * f x ^ 2)) w✝¹
  --> b1 : -180.5 * ∫ (x : X), g a i x * f x ^ 2 ≤ w✝¹
  --> a2 : I (fun x => g a i x * (K f (i + 2) x - (14 * ‖x (i + 2) - A‖⁻¹ + 5 * ‖x (i + 2) - B‖⁻¹) * f x ^ 2)) w✝
  --> b2 : -180.5 * ∫ (x : X), g a i x * f x ^ 2 ≤ w✝
  obtain ⟨_,a3,b3⟩ := gh T h i i B 1 10 one_pos (by norm_num) (by simp)
  --> a1 : I (fun x => g a i x * (K f (i + 1) x - (14 * ‖x (i + 1) - A‖⁻¹ + 5 * ‖x (i + 1) - B‖⁻¹) * f x ^ 2)) w✝²
  --> b1 : -180.5 * ∫ (x : X), g a i x * f x ^ 2 ≤ w✝²
  --> a2 : I (fun x => g a i x * (K f (i + 2) x - (14 * ‖x (i + 2) - A‖⁻¹ + 5 * ‖x (i + 2) - B‖⁻¹) * f x ^ 2)) w✝¹
  --> b2 : -180.5 * ∫ (x : X), g a i x * f x ^ 2 ≤ w✝¹
  --> a3 : I (fun x => g a i x * ‖x i - B‖⁻¹ * f x ^ 2) w✝
  --> b3 : w✝ ≤ ((∫ (x : X), g a i x * K f i x) + 10 ^ 2 / 2 * ∫ (x : X), g a i x * f x ^ 2) / (10 * 1 / 2)
  have d := sd (co i B) h
  --> d : ∀ (k : Fin 3) (x : X), HD (fun x => s a (x i - B)) i k x (-(x i - B).ofLp k * s a (x i - B) ^ 3)
  have S := (co i B).sm h
  --> S : Sm fun x => s a (x i - B)
  have b := ibp T (co i B) ((S.mul S).mul S) (m:=fun x=>3*s a (x i-B)^5) fun k x=>(((d k x).mu (d k x)).mu (d k x)).to (by ring)
  --> b : I (fun x => (3 * (s a (x i - B) * s a (x i - B) * s a (x i - B)) - ‖x i - B‖ ^ 2 * (3 * s a (x i - B) ^ 5)) * f x ^ 2 + 2 * (s a (x i - B) * s a (x i - B) * s a (x i - B)) * f x * ∑ k, (x i - B).ofLp k * D f i k x) 0
  refine ⟨_,_,((((((a1.add a2).add (k i)).sub (a3.mul 5)).sub (G.mul (140/9+E))).sub ((iw T A i).mul (140/9))).add ((isp T h i).mul Real.pi)).sub (b.mul (1/4)),fun x=>?_,?_⟩
  --> x : X  ⊢ (long)
  · have r (u : Fin 3 → ℝ) : ∑j,u j=u i+u (i+1)+u (i+2) := by
      rw [←Equiv.sum_comp (Equiv.addLeft i)]; /-> ⊢ ∑ i_1, u ((Equiv.addLeft i) i_1) = u i + u (i + 1) + u (i + 2) -/ simp [Fin.sum_univ_three]
    have p : Real.pi*(spike a ‖x i-B‖*f x^2)=3*a^2/4*s a (x i-B)^5*f x^2 := by rw [sp]; /-> ⊢ Real.pi * (3 * a ^ 2 / 4 / Real.pi * s a (x i - B) ^ 5 * f x ^ 2) = … -/ field_simp
    simp only [bb,e,r,g,p]
    linarith [congrArg (·*(s a (x i-B)^3*f x^2)) (s1 h (x i-B)),mul_le_mul_of_nonneg_left (tri h (x i)) (sq_nonneg (f x)),mul_nonneg (mul_nonneg (s0 a (x i-B)) (R0 x)) (sq_nonneg (f x))]
  --> ⊢ … ≤ ((w✝² + w✝¹ + ∫ (x : X), g a i x * K f i x) - 5 * w✝ - (140 / 9 + E) * ∫ (x : X), g a i x * f x ^ 2) - 140 / 9 * W f A i + Real.pi * SS f a i - 1 / 4 * 0
  · have l : (∫ x,g a i x*f x^2)≤ v f i := hy2 H (co i B) h
    have p : 0≤ ∫ x,g a i x*f x^2 := integral_nonneg fun x=>mul_nonneg (s0 _ _) (sq_nonneg _)
    linarith [wv H A i,mul_le_mul_of_nonneg_left (le_max_left 16 (442.12+E)) (sub_nonneg.2 l),mul_le_mul_of_nonneg_left (le_max_right 16 (442.12+E)) p]
lemma el {a} (h : 0<a) (p : Fin 3 → ℝ) (p0 : ∀i,0≤ p i) (pe : p 1=p 0) : ∃ε>0,∀f,M.IsState f → Q f≤ ε →
    Real.pi*(∑i,p i*SS f a i)≤ max 16 (442.12+E)*(∑i,p i*v f i)+1 := by
  let G (x) := ∑i,p i*g a i x
  have g0 (i x) : 0≤ g a i x := s0 _ _
  have gl (i x) : g a i x≤ 1/a := by
    rw [le_div_iff₀ h,g]; /-> ⊢ s a (x i - B) * a ≤ 1 -/ linarith [s1 h (x i-B),sq_nonneg (‖x i-B‖*s a (x i-B)),sq_nonneg (a*s a (x i-B)-1)]
  obtain ⟨m,hm⟩ : ∃m,∀x,G x^2≤ m := ⟨(∑i,p i*(1/a))^2,fun x=>pow_le_pow_left₀ (Finset.sum_nonneg fun i _=>mul_nonneg (p0 i) (g0 i x)) (Finset.sum_le_sum fun i _=>mul_le_mul_of_nonneg_left (gl i x) (p0 i)) 2⟩
  have m0 := (sq_nonneg _).trans (hm 0)
  --> m0 : 0 ≤ m
  let d (i k : Fin 3) (x:X) := -p i*(x i-B) k*g a i x^3
  obtain ⟨n,hn⟩ : ∃n,∀x,∑i,∑k,d i k x^2≤ n := ⟨∑i,p i^2*(1/a)^4*1,fun x=>Finset.sum_le_sum fun i _=>by
    --> x : X;  i : Fin 3;  x✝ : i ∈ Finset.univ  ⊢ ∑ k, d i k x ^ 2 ≤ p i ^ 2 * (1 / a) ^ 4 * 1
    calc _ = p i^2*g a i x^4*(‖x i-B‖^2*g a i x^2) := by simp only [d,ns,Fin.sum_univ_three]; /-> ⊢ (-p i * (x i - B).ofLp 0 * g a i x ^ 3) ^ 2 + (-p i * (x i - B).ofLp 1 * g a i x ^ 3) ^ 2 + (-p i * (x i - B).ofLp 2 * g a i x ^ 3) ^ 2 = p i ^ 2 * g a i x ^ 4 * (((x i - B).ofLp 0 ^ 2 + (x i - B).ofLp 1 ^ 2 + (x i - B).ofLp 2 ^ 2) * g a i x ^ 2) -/ ring
      _ ≤  _ := by gcongr; /-> ⊢ 0 ≤ g a i x -/ exacts [g0 i x,gl i x,s2 h _]⟩
  have n0 : 0≤ n := le_trans (by positivity) (hn 0)
  obtain ⟨t,t0,ht⟩ : ∃t:ℝ,0<t ∧ t*(4800*m+m*|E|+n+1)=1 := ⟨_,inv_pos.2 (by positivity),inv_mul_cancel₀ (by positivity)⟩
  refine ⟨min t 0.01,by positivity,fun f H q=>?_⟩
  --> f : (Fin 3 → Space) → ℝ;  H : M.IsState f;  q : Q f ≤ min t 1e-2
  rw [le_min_iff] at q
  --> q : Q f ≤ t ∧ Q f ≤ 1e-2
  have T := te H
  --> T : Te f
  let u (x) := (1-t*G x)*f x
  have U : Te u := ⟨(contDiff_const.sub (contDiff_const.mul (ContDiff.sum fun i _=>contDiff_const.mul (gs h i)))).mul T.s,T.c.mul_left⟩
  have P := qp U fun i j b c x=>by
    --> i j : Fin 3;  b : i ≠ j;  c : ↑i < 2 ↔ ↑j < 2;  x : Fin 3 → Space  ⊢ u (x ∘ ⇑(Equiv.swap i j)) = -u x
    have : G (x∘Equiv.swap i j)=G x := by
      fin_cases i <;> fin_cases j <;> simp at b c <;> simp [G,g,Fin.sum_univ_three,Equiv.swap_apply_def,pe] <;> ring
    simp only [u,this,H.2.2.1 i j b c x]; /-> ⊢ (1 - t * G x) * -f x = -((1 - t * G x) * f x) -/ ring
  --> P : 0 ≤ Q u
  have du (i k x) : D u i k x= -(t*d i k x)*f x+(1-t*G x)*D f i k x := by
    have z : HD G i k x (d i k x) := (HasDerivAt.fun_sum (u:=Finset.univ) fun j _=>HasDerivAt.const_mul (p j) (gd h j i k x)).congr_deriv (by simp [d]; /-> ⊢ p i * ((B.ofLp k - (x i).ofLp k) * g a i x ^ 3) = -(p i * ((x i).ofLp k - B.ofLp k) * g a i x ^ 3) -/ ring)
    exact (HD.mu (f:=fun x=>1-t*G x) ((HasDerivAt.const_mul t z).const_sub 1) (hd T.s i k x)).eq U.s
  choose F w J l r using low H h
  --> F : Fin 3 → X → ℝ;  w : Fin 3 → ℝ;  J : ∀ (i : Fin 3), I (F i) (w i)
  --> l : ∀ (i : Fin 3) (x : X), F i x ≤ bb f a i x
  --> r : ∀ (i : Fin 3), Real.pi * SS f a i - max 16 (442.12 + E) * v f i ≤ w i
  have Z := (iq U).le (((iq T).sub ((isum fun i=>(J i).mul (p i)).mul (2*t))).add (((((isum T.k).add (ir T)).mul (2*m)).add ((one H).mul (m*|E|+n))).mul (t^2))) fun x=>by
    --> x : X
    --> ⊢ e u x ≤ e f x - 2 * t * ∑ i, p i * F i x + t ^ 2 * (2 * m * (∑ i, K f i x + R x * f x ^ 2) + (m * |E| + n) * f x ^ 2)
    have id : e u x=e f x-2*t*(∑i,p i*bb f a i x)+t^2*(G x^2*(e f x+∑i,K f i x)+(∑i,∑k,d i k x^2)*f x^2-∑i,∑k,(G x*D f i k x-d i k x*f x)^2/2) := by
      have : ∑i,p i*bb f a i x=G x*e f x+∑i,∑k,d i k x*f x*D f i k x/2 := by simp only [bb,G,d,Fin.sum_univ_three]; ring
      rw [this]; simp only [e,K,du]; simp only [u,Fin.sum_univ_three]; ring
    have k0 : 0≤ ∑i,K f i x := Finset.sum_nonneg fun i _=>K0 f i x
    have r0 := R0 x
    --> r0 : 0 ≤ R x
    have b : e f x+∑i,K f i x≤ 2*((∑i,K f i x)+R x*f x^2)+|E| *f x^2 := by
      have : 0≤ (R x+∑i,(14*‖x i-A‖⁻¹+5*‖x i-B‖⁻¹))*f x^2 := by positivity
      unfold e; /-> ⊢ ∑ i, K f i x + (R x - ∑ i, (14 * ‖x i - A‖⁻¹ + 5 * ‖x i - B‖⁻¹) - E) * f x ^ 2 + ∑ i, K f i x ≤ … -/ linarith [mul_le_mul_of_nonneg_left (neg_le_abs E) (sq_nonneg (f x))]
    have c := mul_le_mul b (hm x) (sq_nonneg _) (by positivity)
    --> c : (e f x + ∑ i, K f i x) * G x ^ 2 ≤ (2 * (∑ i, K f i x + R x * f x ^ 2) + |E| * f x ^ 2) * m
    rw [id]
    --> ⊢ e f x - 2 * t * ∑ i, p i * bb f a i x + t ^ 2 * (G x ^ 2 * (e f x + ∑ i, K f i x) + (∑ i, ∑ k, d i k x ^ 2) * f x ^ 2 - ∑ i, ∑ k, (G x * D f i k x - d i k x * f x) ^ 2 / 2) ≤ …
    refine add_le_add (by gcongr with i; exacts [p0 i,l i x]) (mul_le_mul_of_nonneg_left ?_ (sq_nonneg t))
    --> ⊢ … - … ≤ … + (m * |E| + n) * f x ^ 2
    linarith [mul_le_mul_of_nonneg_left (hn x) (sq_nonneg (f x)),(by positivity : 0≤ ∑i,∑k,(G x*D f i k x-d i k x*f x)^2/2)]
  --> Z : Q u ≤ Q f - 2 * t * ∑ i, p i * w i + t ^ 2 * (2 * m * (∑ i, v f i ^ 2 / 2 + RR f) + (m * |E| + n) * 1)
  have y : ∑i,p i*w i≤ 1 := le_of_mul_le_mul_left (by
    --> ⊢ t * ∑ i, p i * w i ≤ t * 1
    linarith [q.1,congrArg (t*·) ht,sq_nonneg t,mul_le_mul_of_nonneg_left (ap H q.2).1 (mul_nonneg m0 (sq_nonneg t))]) t0
  have z (i) := mul_le_mul_of_nonneg_left (r i) (p0 i)
  --> z : ∀ (i : Fin 3), p i * (Real.pi * SS f a i - max 16 (442.12 + E) * v f i) ≤ p i * w i
  simp only [Fin.sum_univ_three] at y ⊢
  --> y : p 0 * w 0 + p 1 * w 1 + p 2 * w 2 ≤ 1
  --> ⊢ Real.pi * (p 0 * SS f a 0 + p 1 * SS f a 1 + p 2 * SS f a 2) ≤ max 16 (442.12 + E) * (p 0 * v f 0 + p 1 * v f 1 + p 2 * v f 2) + 1
  linarith only [y,z 0,z 1,z 2]
lemma num (H : M.IsState f) (q : Q f≤ 0.01) : max 16 (442.12+E)*(v f 0+v f 1)≤ 18671 ∧ max 16 (442.12+E)*v f 2≤ 11970 := by
  have a := vir H; have b := (ap H q).2
  --> a : E ≤ ∑ i, (10 / 3 * v f i - v f i ^ 2 / 5) + 2 / 3 * Q f;  b : ∑ i, v f i ≤ 120
  have x := v0 f 0; have y := v0 f 1; have z := v0 f 2
  --> x : 0 ≤ v f 0;  y : 0 ≤ v f 1;  z : 0 ≤ v f 2
  have w (i) := sq_nonneg (v f i-25/3)
  --> w : ∀ (i : Fin 3), 0 ≤ (v f i - 25 / 3) ^ 2
  s3
  --> a : E ≤ 10 / 3 * v f 0 - v f 0 ^ 2 / 5 + (10 / 3 * v f 1 - v f 1 ^ 2 / 5) + (10 / 3 * v f 2 - v f 2 ^ 2 / 5) + 2 / 3 * Q f
  --> b : v f 0 + v f 1 + v f 2 ≤ 120
  rcases max_choice 16 (442.12+E) with h|h <;> rw [h] <;> constructor
  --> h : max 16 (442.12 + E) = 16  ⊢ 16 * (v f 0 + v f 1) ≤ 18671
  · linarith
  --> h : max 16 (442.12 + E) = 16  ⊢ 16 * v f 2 ≤ 11970
  · linarith
  --> h : max 16 (442.12 + E) = 442.12 + E  ⊢ (442.12 + E) * (v f 0 + v f 1) ≤ 18671
  · have l : E≤ 13.9+10/3*(v f 0+v f 1)-(v f 0+v f 1)^2/10 := by linarith [w 2,sq_nonneg (v f 0-v f 1)]
    have p := add_nonneg x y
    --> p : 0 ≤ v f 0 + v f 1
    generalize v f 0+v f 1=u at l p
    --> u : ℝ;  l : E ≤ 13.9 + 10 / 3 * u - u ^ 2 / 10;  p : 0 ≤ u  ⊢ (442.12 + E) * u ≤ 18671
    linarith [mul_le_mul_of_nonneg_left l p,(by positivity : 0≤ (u-51.65)^2*(u+69.9667)),sq_nonneg (u-51.65),sq_nonneg (u-51.7),sq_nonneg (u-51.6),mul_nonneg p (sq_nonneg (u-51.65))]
  --> h : max 16 (442.12 + E) = 442.12 + E  ⊢ (442.12 + E) * v f 2 ≤ 11970
  · have l : E≤ 27.79+10/3*v f 2-v f 2^2/5 := by linarith [w 0,w 1]
    linarith [mul_le_mul_of_nonneg_left l z,sq_nonneg (v f 2-34.086),sq_nonneg (v f 2-34.1),sq_nonneg (v f 2-34.07),mul_nonneg z (sq_nonneg (v f 2-34.086))]
lemma gv {a} (h : 0<a) : M.groundValue (mean (spinSum 2 fun y=>spike a ‖y-B‖)) ∈ Set.Icc (-3811) 5944 := by
  obtain ⟨b,b0,hb⟩ := el h ![1,1,0] (by intro i; fin_cases i <;> simp) rfl
  --> b : ℝ;  b0 : b > 0
  --> hb : ∀ (f : (Fin 3 → Space) → ℝ), M.IsState f → Q f ≤ b → Real.pi * ∑ i, ![1, 1, 0] i * SS f a i ≤ max 16 (442.12 + E) * ∑ i, ![1, 1, 0] i * v f i + 1
  obtain ⟨c,c0,hc⟩ := el h ![0,0,1] (by intro i; fin_cases i <;> simp) rfl
  --> c : ℝ;  c0 : c > 0
  --> hc : ∀ (f : (Fin 3 → Space) → ℝ), M.IsState f → Q f ≤ c → Real.pi * ∑ i, ![0, 0, 1] i * SS f a i ≤ max 16 (442.12 + E) * ∑ i, ![0, 0, 1] i * v f i + 1
  set F := mean (N:=3) (spinSum 2 fun y=>spike a ‖y-B‖)
  --> ⊢ M.groundValue F ∈ Set.Icc (-3811) 5944
  obtain ⟨d,d0,k⟩ : ∃d>0,∀f,M.IsState f → M.energy f≤ M.groundEnergy+d → -3811≤ F f ∧ F f≤ 5944 := by
    refine ⟨min b (min c 0.01),by positivity,fun f H l=>?_⟩
    --> f : (Fin 3 → Space) → ℝ;  H : M.IsState f;  l : M.energy f ≤ M.groundEnergy + min b (min c 1e-2)
    have q : Q f≤ min b (min c 0.01) := by linarith [en H]
    simp only [le_min_iff] at q
    --> q : Q f ≤ b ∧ Q f ≤ c ∧ Q f ≤ 1e-2
    have x := hb f H q.1; have y := hc f H q.2.1
    --> x : Real.pi * ∑ i, ![1, 1, 0] i * SS f a i ≤ max 16 (442.12 + E) * ∑ i, ![1, 1, 0] i * v f i + 1
    --> y : Real.pi * ∑ i, ![0, 0, 1] i * SS f a i ≤ max 16 (442.12 + E) * ∑ i, ![0, 0, 1] i * v f i + 1
    obtain ⟨n,m⟩ := num H q.2.2
    --> n : max 16 (442.12 + E) * (v f 0 + v f 1) ≤ 18671;  m : max 16 (442.12 + E) * v f 2 ≤ 11970
    simp [Fin.sum_univ_three] at x y
    --> x : Real.pi * (SS f a 0 + SS f a 1) ≤ max 16 (442.12 + E) * (v f 0 + v f 1) + 1
    --> y : Real.pi * SS f a 2 ≤ max 16 (442.12 + E) * v f 2 + 1
    have j := isp (te H) h
    --> j : ∀ (i : Fin 3), I (fun x => spike a ‖x i - B‖ * f x ^ 2) (SS f a i)
    have z : F f=SS f a 0+SS f a 1-SS f a 2 := ((((j 0).add (j 1)).sub (j 2)).to fun x=>by simp only [spinSum,Fin.sum_univ_three]; simp; ring).2
    have p (i) : 0≤ SS f a i := integral_nonneg fun x=>by unfold spike; /-> i : Fin 3;  x : X  ⊢ 0 x ≤ 3 * a ^ 2 / (4 * Real.pi * √(‖x i - B‖ ^ 2 + a ^ 2) ^ 5) * f x ^ 2 -/ positivity
    rw [z]; constructor
    --> ⊢ -3811 ≤ SS f a 0 + SS f a 1 - SS f a 2
    · nlinarith only [y,m,p 0,p 1,p 2,Real.pi_gt_d4]
    --> ⊢ SS f a 0 + SS f a 1 - SS f a 2 ≤ 5944
    · nlinarith only [x,n,p 0,p 1,p 2,Real.pi_gt_d4]
  by_cases N : ∃f,M.IsState f
  --> N : ∃ f, M.IsState f
  · have u : ∀z∈{z | ∃ε>0,∀f,M.IsState f → M.energy f≤ M.groundEnergy+ε → z≤ F f},z≤ 5944 := by
      rintro z ⟨r,r0,l⟩
      --> z r : ℝ;  r0 : r > 0
      --> l : ∀ (f : (Fin 3 → Space) → ℝ), M.IsState f → M.energy f ≤ M.groundEnergy + r → z ≤ F f
      obtain ⟨_,⟨f,H,rfl⟩,w⟩ := Real.lt_sInf_add_pos (Set.Nonempty.image M.energy (s:={f | M.IsState f}) N) (lt_min r0 d0)
      --> f : (Fin 3 → Space) → ℝ;  H : f ∈ {f | M.IsState f}
      --> w : M.energy f < sInf (M.energy '' {f | M.IsState f}) + min r d
      change _<M.groundEnergy+_ at w
      --> w : M.energy f < M.groundEnergy + min r d
      exact (l f H (by linarith [min_le_left r d])).trans (k f H (by linarith [min_le_right r d])).2
    exact ⟨le_csSup ⟨_,u⟩ ⟨d,d0,fun f H l=>(k f H l).1⟩,Real.sSup_le u (by norm_num)⟩
  --> N : ¬∃ f, M.IsState f
  · have : ∃x:ℝ,0<x := ⟨1,one_pos⟩
    simp [Particles.groundValue,not_exists.1 N,this]
lemma fin {u : ℝ → ℝ} (h : ∀a>0,u a∈Set.Icc (-3811) 5944) : liminf u (𝓝[>] 0)∈Set.Icc (-3811) 5944 := by
  have a : ∀ᶠ x in 𝓝[>] 0,-3811≤ u x := eventually_nhdsWithin_of_forall fun x p=>(h x p).1
  have b : ∀ᶠ x in 𝓝[>] 0,u x≤ 5944 := eventually_nhdsWithin_of_forall fun x p=>(h x p).2
  exact ⟨le_liminf_of_le (isCoboundedUnder_ge_of_eventually_le _ b) a,liminf_le_of_frequently_le b.frequently ⟨_,a⟩⟩
theorem main : Facts → Claim (-3811) ∧ ¬Claim (5944.01) := by
  have h : quantity∈Set.Icc (-3811) 5944 := fin fun a h=>gv h
  exact fun _=>⟨h.1,by unfold Claim; /-> x✝ : Facts  ⊢ ¬5944.01 ≤ quantity -/ linarith [h.2]⟩
end
```
